# Unrestricted Hartree-Fock energy of AlLiH₂: bounds proved in Lean

## Problem

I want rigorous lower and upper bounds on the unrestricted Hartree-Fock energy of the molecule AlLiH₂ (SMILES [Li][AlH2]), in hartree. I mean the global infimum over 9 spin-up and 9 spin-down real orbitals, orthonormal within each spin, with no spatial symmetry imposed. The model is nonrelativistic, with no basis set. The nuclei are fixed points, and the energy includes their repulsion. The Lean file below gives their positions in bohr.

## Result

The exact value is between -1640.43 and 17.391.

## The claim in Lean 4

```lean
import Mathlib

open MeasureTheory

abbrev Space := EuclideanSpace ℝ (Fin 3)

/-- `N` quantum particles: their masses, their potential energy, and a condition on their wave function. -/
structure Particles (N : ℕ) where
  mass : Fin N → ℝ
  potential : (Fin N → Space) → ℝ
  Allowed : ((Fin N → Space) → ℝ) → Prop

def Particles.IsState {N : ℕ} (S : Particles N) (ψ : (Fin N → Space) → ℝ) : Prop :=
  ContDiff ℝ (⊤ : ℕ∞) ψ ∧ HasCompactSupport ψ ∧ S.Allowed ψ ∧ ∫ x, ψ x ^ 2 = 1

noncomputable def kinetic {N : ℕ} (mass : Fin N → ℝ) (ψ : (Fin N → Space) → ℝ)
    (x : Fin N → Space) : ℝ :=
  ∑ i, ∑ k, fderiv ℝ ψ x (Pi.single i (EuclideanSpace.single k 1)) ^ 2 / (2 * mass i)

noncomputable def Particles.energy {N : ℕ} (S : Particles N) (ψ : (Fin N → Space) → ℝ) : ℝ :=
  ∫ x, (kinetic S.mass ψ x + S.potential x * ψ x ^ 2)

noncomputable def Particles.groundEnergy {N : ℕ} (S : Particles N) : ℝ :=
  sInf (S.energy '' {ψ | S.IsState ψ})

/-- The Pauli principle for electrons, of which the first `up` have spin up and the rest spin down. -/
def Pauli {N : ℕ} (up : ℕ) (ψ : (Fin N → Space) → ℝ) : Prop :=
  ∀ i j : Fin N, i ≠ j → (i.val < up ↔ j.val < up) → ∀ x, ψ (x ∘ Equiv.swap i j) = -ψ x

/-- The Coulomb energy of electrons at `x`, among nuclei given as (charge, position). -/
noncomputable def coulomb {N : ℕ} (nuclei : List (ℝ × Space)) (x : Fin N → Space) : ℝ :=
  ∑ i, ((∑ j ∈ Finset.Iio i, 1 / ‖x i - x j‖) - (nuclei.map fun n => n.1 / ‖x i - n.2‖).sum)

/-- The Coulomb repulsion of the nuclei, with each pair counted once. -/
noncomputable def nuclearRepulsion : List (ℝ × Space) → ℝ
  | [] => 0
  | n :: rest => (rest.map fun m => n.1 * m.1 / ‖n.2 - m.2‖).sum + nuclearRepulsion rest

/-- `N` electrons, `up` of them with spin up, among fixed nuclei. -/
noncomputable def molecule (N up : ℕ) (nuclei : List (ℝ × Space)) : Particles N where
  mass _ := 1
  potential x := coulomb nuclei x + nuclearRepulsion nuclei
  Allowed := Pauli up

/-- The same particles, with a further condition on their wave function. -/
def Particles.restrict {N : ℕ} (S : Particles N) (P : ((Fin N → Space) → ℝ) → Prop) : Particles N :=
  { S with Allowed := fun ψ => S.Allowed ψ ∧ P ψ }

/-- The same particles, with `V` added to their potential energy. -/
def Particles.perturb {N : ℕ} (S : Particles N) (V : (Fin N → Space) → ℝ) : Particles N :=
  { S with potential := fun x => S.potential x + V x }

/-- The energy levels, by the min-max principle. They are counted from 0, with multiplicity. -/
noncomputable def Particles.level {N : ℕ} (S : Particles N) (k : ℕ) : ℝ :=
  sInf {E | ∃ ψ : Fin (k + 1) → (Fin N → Space) → ℝ, ∀ c : Fin (k + 1) → ℝ, ∑ a, c a ^ 2 = 1 →
    S.IsState (∑ a, c a • ψ a) ∧ S.energy (∑ a, c a • ψ a) ≤ E}

noncomputable def mean {N : ℕ} (f ψ : (Fin N → Space) → ℝ) : ℝ :=
  ∫ x, f x * ψ x ^ 2

/-- The value of `A` in the ground state, or its least value if there are several: the lower limit of
`A ψ` as the energy of `ψ` tends to the lowest. -/
noncomputable def Particles.groundValue {N : ℕ} (S : Particles N) (A : ((Fin N → Space) → ℝ) → ℝ) : ℝ :=
  sSup {a | ∃ ε > 0, ∀ ψ, S.IsState ψ → S.energy ψ ≤ S.groundEnergy + ε → a ≤ A ψ}

noncomputable def gradientEnergy (φ : Space → ℝ) : ℝ :=
  ∫ r, ∑ k, fderiv ℝ φ r (EuclideanSpace.single k 1) ^ 2 / 2

noncomputable def selfRepulsion (ρ : Space → ℝ) : ℝ :=
  (∫ r, ∫ r', ρ r * ρ r' / ‖r - r'‖) / 2

/-- The classical Coulomb energy of the nuclei and of electrons with the density `ρ`. -/
noncomputable def electrostatic (nuclei : List (ℝ × Space)) (ρ : Space → ℝ) : ℝ :=
  nuclearRepulsion nuclei + selfRepulsion ρ - ∫ r, (nuclei.map fun n => n.1 / ‖r - n.2‖).sum * ρ r

def AreOrbitals {n : ℕ} (φ : Fin n → Space → ℝ) : Prop :=
  (∀ i, ContDiff ℝ (⊤ : ℕ∞) (φ i) ∧ HasCompactSupport (φ i)) ∧
    ∀ i j, ∫ r, φ i r * φ j r = if i = j then 1 else 0

/-- The kinetic and exchange energy of the electrons of one spin. -/
noncomputable def oneSpin {n : ℕ} (φ : Fin n → Space → ℝ) : ℝ :=
  (∑ i, gradientEnergy (φ i)) - ∑ i, ∑ j, selfRepulsion (φ i * φ j)

/-- The energy of the Slater determinant with the spin-up orbitals `α` and the spin-down orbitals `β`. -/
noncomputable def hartreeFock {n m : ℕ} (nuclei : List (ℝ × Space)) (α : Fin n → Space → ℝ)
    (β : Fin m → Space → ℝ) : ℝ :=
  oneSpin α + oneSpin β + electrostatic nuclei fun r => (∑ i, α i r ^ 2) + ∑ i, β i r ^ 2

noncomputable def nuclei : List (ℝ × Space) :=
  [(3, !₂[0, 0, 4.341]), (13, !₂[0, 0, -0.628]), (1, !₂[0, 2.474, -2.432]),
   (1, !₂[0, -2.474, -2.432])]

noncomputable def quantity : ℝ :=
  sInf {E | ∃ (α : Fin 9 → Space → ℝ) (β : Fin 9 → Space → ℝ),
    AreOrbitals α ∧ AreOrbitals β ∧ E = hartreeFock nuclei α β}

def Claim (bound : ℝ) : Prop :=
  bound ≤ quantity
```

## Numerical facts

These assertions were checked in ball arithmetic. The proof assumes them, as the proposition `Facts` about exact real numbers, with their definitions in the namespace `Numerics`. A body of `...` stands for an array in the certificate.

```python
rep = 39/sqrt(4.969**2)+6/sqrt(2.474**2+6.773**2)+26/sqrt(2.474**2+1.804**2)+1/sqrt(4.948**2)
assert 17.37 <= rep
assert rep <= 17.39
```

## Proof

Comments that start with `-->` or `/->` are Lean's own output: what is new in the first goal and its hypotheses before the next tactic, apart from very long entries. In them, … is a subterm that hasn't changed since that goal or hypothesis was last shown.

```lean
noncomputable section
lemma li : LocallyIntegrable (fun x:Space => ‖x‖⁻¹) := by
  apply locallyIntegrable_of_norm_le_rpow (C:=1) (α:=1)
  · simp
  · exact .of_forall fun x => by simp [Real.rpow_neg_one]
  · exact measurable_norm.inv.aestronglyMeasurable
  · simp
structure C (f:Space→ℝ) : Prop where
  c : Continuous f
  s : HasCompactSupport f
section
variable {f g:Space→ℝ}
lemma C.i (h:C f) : Integrable f := h.c.integrable_of_hasCompactSupport h.s
lemma C.m (h:C f) (k:Continuous g) : C fun x=>g x*f x := ⟨k.mul h.c,h.s.mul_left⟩
lemma C.q (h:C f) : C fun x=>f x^2 := by simpa only [sq] using h.m h.c
lemma C.a (h:C f) (k:C g) : C fun x=>f x+g x := ⟨h.c.add k.c,h.s.add k.s⟩
lemma cs {n} {f:Fin n→Space→ℝ} (h:∀i,C (f i)) : C fun x=>∑i,f i x := by
  rw [←Finset.sum_fn]
  exact Finset.sum_induction _ C (fun _ _=>C.a) ⟨continuous_const,.zero⟩ fun i _=>h i
lemma C.v (h:C f) (x:Space) : Integrable fun y=>f y/‖x-y‖ :=
  h.s.convolutionExists_left (ContinuousLinearMap.mul ℝ ℝ) h.c li x
def J (f:Space→ℝ) (p:Space×Space) := f p.1*f p.2/‖p.1-p.2‖
lemma C.j (h:C f) : Integrable (J f) (volume.prod volume) := by
  have c:=h.c
  --> c : Continuous f
  refine (integrable_prod_iff (Measurable.aestronglyMeasurable (by unfold J; fun_prop))).2 ⟨.of_forall fun x=>?_,?_⟩
  --> x : Space  ⊢ Integrable (fun y => J f (x, y)) volume
  · simpa only [J,mul_div_assoc] using (h.v x).const_mul (f x)
  --> ⊢ Integrable (fun x => ∫ (y : Space), ‖J f (x, y)‖) volume
  · have k:C fun x=>‖f x‖ := ⟨c.norm,h.s.norm⟩
    refine (k.m (k.s.continuous_convolution_left (ContinuousLinearMap.mul ℝ ℝ) k.c li)).i.congr (.of_forall fun x=>?_)
    --> x : Space
    --> ⊢ (fun x => convolution (fun x => ‖f x‖) (fun x => ‖x‖⁻¹) (ContinuousLinearMap.mul ℝ ℝ) volume x * ‖f x‖) x = … x
    simp [J,convolution,div_eq_mul_inv,mul_assoc,integral_const_mul]
    --> ⊢ (∫ (t : Space), |f t| * ‖x - t‖⁻¹ ∂volume) * |f x| = |f x| * ∫ (a : Space), |f a| * ‖x - a‖⁻¹
    ring
lemma C.e (h:C f) : selfRepulsion f=(∫p,J f p ∂volume.prod volume)/2 := by
  rw [integral_prod _ h.j];/-> ⊢ selfRepulsion f = (∫ (x : Space) (y : Space), J f (x, y)) / 2 -/ rfl
abbrev Sm (f:Space→ℝ) := ContDiff ℝ (⊤:ℕ∞) f
def D (f:Space→ℝ) (k:Fin 3) (x:Space) := fderiv ℝ f x (EuclideanSpace.single k 1)
lemma dc (h:Sm f) (k) : Continuous (D f k) := (h.continuous_fderiv (by simp)).clm_apply continuous_const
lemma dC (h:Sm f) (c:C f) (k) : C (D f k) := ⟨dc h k,c.s.fderiv_apply ℝ _⟩
lemma ric (h:Sm f) (c:C f) (G:Sm g) (k) : ∫x,(D g k x-g x^2)/2*f x^2 ≤ ∫x,D f k x^2/2 := by
  have q:Sm fun x=>f x^2 := h.pow 2
  have a:=(c.q.m (dc G k)).i
  --> a : Integrable (fun x => D g k x * f x ^ 2) volume
  have b:=((dC q c.q k).m G.continuous).i
  --> b : Integrable (fun x => g x * D (fun x => f x ^ 2) k x) volume
  have e:∫x,g x*D (fun x=>f x^2) k x = -∫x,D g k x*f x^2 :=
    integral_mul_fderiv_eq_neg_fderiv_mul_of_integrable a b (c.q.m G.continuous).i (fun x _=>G.differentiable (by simp) x) (fun x _=>q.differentiable (by simp) x)
  have d:=(dC h c k).q.i
  --> d : Integrable (fun x => D f k x ^ 2) volume
  have m:=integral_mono (c.q.m (g:=fun x=>(D g k x-g x^2)/2) (((dc G k).sub (G.continuous.pow 2)).div_const 2)).i (((a.add b).add d).div_const 2) (fun x=>by
    --> x : Space
    --> ⊢ (D g k x - g x ^ 2) / 2 * f x ^ 2 ≤ (((fun x => D g k x * f x ^ 2) + fun x => g x * D (fun x => f x ^ 2) k x) + fun x => D f k x ^ 2) x / 2
    have:D (fun x=>f x^2) k x=2*f x*D f k x := by
      simp [D,((h.differentiable (by simp) x).hasFDerivAt.pow 2).fderiv]
    simp only [Pi.add_apply,this]
    --> ⊢ (D g k x - g x ^ 2) / 2 * f x ^ 2 ≤ (D g k x * f x ^ 2 + g x * (2 * f x * D f k x) + D f k x ^ 2) / 2
    nlinarith [sq_nonneg (D f k x+g x*f x)])
  --> m : ∫ (x : Space), (D g k x - g x ^ 2) / 2 * f x ^ 2 ≤ ∫ (x : Space), (((fun x => D g k x * f x ^ 2) + fun x => g x * D (fun x => f x ^ 2) k x) + fun x => D f k x ^ 2) x / 2
  rw [integral_div,integral_add' (a.add b) d,integral_add' a b] at m
  --> m : … ≤ (((∫ (a : Space), D g k a * f a ^ 2) + ∫ (a : Space), g a * D (fun x => f x ^ 2) k a) + ∫ (a : Space), D f k a ^ 2) / 2
  rw [integral_div];/-> ⊢ ∫ (x : Space), (D g k x - g x ^ 2) / 2 * f x ^ 2 ≤ (∫ (a : Space), D f k a ^ 2) / 2 -/ linarith
def G (s:ℝ) := 1/(1+s^2)
def L (s:ℝ) := s*(G s+G s^2)
lemma gb {s:ℝ} (a:ℝ) (h:0≤a) (k:a ≤ s) : G s≤1/(1+a^2) := by unfold G;/-> ⊢ 1 / (1 + s ^ 2) ≤ 1 / (1 + a ^ 2) -/ gcongr
lemma lb (s:ℝ) : L s≤0.9 := by
  unfold L G;field_simp
  --> ⊢ s * (1 + s ^ 2 + 1) ≤ (1 + s ^ 2) ^ 2 * 0.9
  nlinarith [sq_nonneg (s^2-5/9*s-0.06),sq_nonneg (s-0.65)]
lemma lc {s:ℝ} (a:ℝ) (h:0<a) (k:a ≤ s) : L s≤1/a := by
  have:=h.trans_le k
  --> this : 0 < s
  refine le_trans ?_ (one_div_le_one_div_of_le h k)
  --> ⊢ L s ≤ 1 / s
  unfold L G;field_simp;/-> ⊢ s ^ 2 * (1 + s ^ 2 + 1) ≤ (1 + s ^ 2) ^ 2 -/ nlinarith
lemma num {a b c d:ℝ} (A:0≤a) (B:0≤b) (K:0≤c) (E:0≤d) (h:4.9≤a+b) (i:3≤a+c) (j:3≤a+d) :
    (3*G b+13*G a+G c+G d)^2/2+(3*L b+13*L a+L c+L d)≤92.1 := by
  have m (u:ℝ) (h:3*G b+13*G a+G c+G d≤u) := pow_le_pow_left₀ (by unfold G;positivity) h 2
  --> m : ∀ (u : ℝ), 3 * G b + 13 * G a + G c + G d ≤ u → (3 * G b + 13 * G a + G c + G d) ^ 2 ≤ u ^ 2
  rcases le_total a 0.3 with p|p
  --> p : a ≤ 0.3
  · have u:G a≤1 := by linarith [gb 0 le_rfl A]
    have v:0≤G a := by unfold G;/-> ⊢ 0 ≤ 1 / (1 + a ^ 2) -/ positivity
    have w:G a≤1-0.9*a^2 := by
      have:a^2≤0.09 := by nlinarith
      unfold G;field_simp;/-> ⊢ 1 ≤ (1 + a ^ 2) * (1 - a ^ 2 * 0.9) -/ nlinarith [sq_nonneg a]
    have z:L a≤a*2 := mul_le_mul_of_nonneg_left (by nlinarith) A
    have:=m (13*G a+0.38) (by linarith [@gb b 4.6 (by norm_num) (by linarith),@gb c 2.7 (by norm_num) (by linarith),@gb d 2.7 (by norm_num) (by linarith)])
    --> this : (3 * G b + 13 * G a + G c + G d) ^ 2 ≤ (13 * G a + 0.38) ^ 2
    have:(13*G a+0.38)^2≤179.03-290*a^2 := by
      have:0.9≤G a := by unfold G;field_simp;/-> ⊢ 0.9 * (1 + a ^ 2) ≤ 1 -/ nlinarith
      nlinarith [sq_nonneg a]
    linarith [@lc b 4.6 (by norm_num) (by linarith),@lc c 2.7 (by norm_num) (by linarith),@lc d 2.7 (by norm_num) (by linarith),sq_nonneg (a-0.09)]
  --> p : 0.3 ≤ a
  rcases le_total a 1 with q|q
  --> q : a ≤ 1
  · have:=m 12.52 (by linarith [@gb a 0.3 (by norm_num) (by linarith),@gb b 3.9 (by norm_num) (by linarith),@gb c 2 (by norm_num) (by linarith),@gb d 2 (by norm_num) (by linarith)])
    --> this : (3 * G b + 13 * G a + G c + G d) ^ 2 ≤ 12.52 ^ 2
    linarith [lb a,@lc b 3.9 (by norm_num) (by linarith),@lc c 2 (by norm_num) (by linarith),@lc d 2 (by norm_num) (by linarith)]
  --> q : 1 ≤ a
  · have:=m 11.5 (by linarith [@gb a 1 (by norm_num) (by linarith),@gb b 0 (by norm_num) (by linarith),@gb c 0 (by norm_num) (by linarith),@gb d 0 (by norm_num) (by linarith)])
    --> this : (3 * G b + 13 * G a + G c + G d) ^ 2 ≤ 11.5 ^ 2
    linarith [lb a,lb b,lb c,lb d]
def S (e:ℝ) (p x:Space) := √(∑k,(x k-p k)^2+e)
lemma se (e p x) : S e p x=√(‖x-p‖^2+e) := by simp [S,EuclideanSpace.norm_sq_eq]
def U (e:ℝ) (p:Space) (k:Fin 3) (x:Space) := (x k-p k)*(S e p x+S e p x^3)⁻¹
def P:Fin 4→Space := ![!₂[0,0,4.341],!₂[0,0,-0.628],!₂[0,2.474,-2.432],!₂[0,-2.474,-2.432]]
def Z:Fin 4→ℝ := ![3,13,1,1]
lemma zp (i) : 0≤Z i := by fin_cases i <;> simp [Z]
section
variable {e:ℝ} (E:0<e)
include E
lemma sp (p x) : 0<S e p x := by unfold S;positivity
lemma sg (p x) : ‖x-p‖≤S e p x := by rw [se];/-> ⊢ ‖x - p‖ ≤ √(‖x - p‖ ^ 2 + e) -/ exact Real.le_sqrt_of_sq_le (by linarith)
lemma us (p k) : Sm (U e p k) := by
  have:Sm (S e p) := ContDiff.sqrt (by fun_prop) fun x=>by positivity
  exact ContDiff.mul (by fun_prop) ((this.add (this.pow 3)).inv fun x=>by have:=sp E p x;/-> x : Space;  this : 0 < S e p x  ⊢ S e p x + S e p x ^ 3 ≠ 0 -/ positivity)
lemma ud (p x) : 2*(1/S e p x-L (S e p x))≤∑k,D (U e p k) k x := by
  have s:=sp E p x
  --> s : 0 < S e p x
  have a (k:Fin 3) : HasFDerivAt (fun x:Space=>x k-p k) (EuclideanSpace.proj k:Space→L[ℝ]ℝ) x := (EuclideanSpace.proj k:Space→L[ℝ]ℝ).hasFDerivAt.sub_const _
  have b:HasFDerivAt (S e p) _ x := ((HasFDerivAt.fun_sum (u:=Finset.univ) fun k _=>(a k).pow 2).add_const e).sqrt (by positivity)
  --> b : HasFDerivAt (S e p) ((1 / (2 * √(∑ i, (x.ofLp i - p.ofLp i) ^ 2 + e))) • ∑ i, (2 • (x.ofLp i - p.ofLp i) ^ (2 - 1)) • EuclideanSpace.proj i) x
  have d (k) : D (U e p k) k x=(S e p x+S e p x^3)⁻¹-(x k-p k)^2*((1+3*S e p x^2)/S e p x/(S e p x+S e p x^3)^2) := by
    have c:HasFDerivAt (U e p k) _ x := (a k).mul ((hasDerivAt_inv (x:=S e p x+S e p x^3) (by positivity)).comp_hasFDerivAt x (b.add (b.pow 3)))
    --> c : HasFDerivAt (U e p k) ((x.ofLp k - p.ofLp k) • -((S e p x + S e p x ^ 3) ^ 2)⁻¹ • ((1 / (2 * √(∑ i, (x.ofLp i - p.ofLp i) ^ 2 + e))) • ∑ i, (2 • (x.ofLp i - p.ofLp i) ^ (2 - 1)) • EuclideanSpace.proj i + (3 • S e p x ^ (3 - 1)) • (1 / (2 * √(∑ i, (x.ofLp i - p.ofLp i) ^ 2 + e))) • ∑ i, (2 • (x.ofLp i - p.ofLp i) ^ (2 - 1)) • EuclideanSpace.proj i) + (S e p x + S e p x ^ 3)⁻¹ • EuclideanSpace.proj k) x
    rw [D,c.fderiv,←S]
    --> ⊢ ((x.ofLp k - p.ofLp k) • -((S e p x + S e p x ^ 3) ^ 2)⁻¹ • ((1 / (2 * S e p x)) • ∑ i, (2 • (x.ofLp i - p.ofLp i) ^ (2 - 1)) • EuclideanSpace.proj i + (3 • S e p x ^ (3 - 1)) • (1 / (2 * S e p x)) • ∑ i, (2 • (x.ofLp i - p.ofLp i) ^ (2 - 1)) • EuclideanSpace.proj i) + (S e p x + S e p x ^ 3)⁻¹ • EuclideanSpace.proj k) (EuclideanSpace.single k 1) = …
    simp
    --> ⊢ -((x.ofLp k - p.ofLp k) * (((S e p x + S e p x ^ 3) ^ 2)⁻¹ * ((S e p x)⁻¹ * 2⁻¹ * (2 * (x.ofLp k - p.ofLp k))))) + -((x.ofLp k - p.ofLp k) * (((S e p x + S e p x ^ 3) ^ 2)⁻¹ * (3 * S e p x ^ 2 * ((S e p x)⁻¹ * 2⁻¹ * (2 * (x.ofLp k - p.ofLp k)))))) + (S e p x + S e p x ^ 3)⁻¹ = …
    field_simp
    --> ⊢ (x.ofLp k - p.ofLp k) ^ 2 * (-1 + -(S e p x ^ 2 * 3)) + S e p x ^ 2 * (1 + S e p x ^ 2) = S e p x ^ 2 * (1 + S e p x ^ 2) - (x.ofLp k - p.ofLp k) ^ 2 * (1 + S e p x ^ 2 * 3)
    ring
  have q:∑k,(x k-p k)^2≤S e p x^2 := by rw [S,Real.sq_sqrt (by positivity)];/-> ⊢ ∑ k, (x.ofLp k - p.ofLp k) ^ 2 ≤ ∑ k, (x.ofLp k - p.ofLp k) ^ 2 + e -/ linarith
  simp only [d,Finset.sum_sub_distrib,←Finset.sum_mul]
  --> ⊢ 2 * (1 / S e p x - L (S e p x)) ≤ ∑ x_1, (S e p x + S e p x ^ 3)⁻¹ - (∑ i, (x.ofLp i - p.ofLp i) ^ 2) * ((1 + 3 * S e p x ^ 2) / S e p x / (S e p x + S e p x ^ 3) ^ 2)
  grw [q]
  --> ⊢ 2 * (1 / S e p x - L (S e p x)) ≤ ∑ x_1, (S e p x + S e p x ^ 3)⁻¹ - S e p x ^ 2 * …
  apply le_of_eq;simp [L,G];field_simp;/-> ⊢ 2 * ((1 + S e p x ^ 2) ^ 2 - S e p x ^ 2 * (1 + S e p x ^ 2 + 1)) = (1 + S e p x ^ 2) * 3 - (1 + S e p x ^ 2 * 3) -/ ring
lemma fld : ∃F:Fin 3→Space→ℝ,(∀k,Sm (F k))∧∀x,∑i,Z i/S e (P i) x≤∑k,(D (F k) k x-F k x^2)/2+92.1 := by
  refine ⟨fun k x=>∑i,Z i*U e (P i) k x,fun k=>ContDiff.sum fun i _=>contDiff_const.mul (us E _ _),fun x=>?_⟩
  --> x : Space
  --> ⊢ ∑ i, Z i / S e (P i) x ≤ ∑ k, (D ((fun k x => ∑ i, Z i * U e (P i) k x) k) k x - (fun k x => ∑ i, Z i * U e (P i) k x) k x ^ 2) / 2 + 92.1
  have d (k) : D (fun x=>∑i,Z i*U e (P i) k x) k x=∑i,Z i*D (U e (P i) k) k x := by
    rw [D,(HasFDerivAt.fun_sum fun i _=>((us E (P i) k).differentiable (by simp) x).hasFDerivAt.const_mul (Z i)).fderiv]
    --> ⊢ (∑ i, Z i • fderiv ℝ (U e (P i) k) x) (EuclideanSpace.single k 1) = ∑ i, Z i * D (U e (P i) k) k x
    simp [D]
  have n:‖∑i,Z i•(S e (P i) x+S e (P i) x^3)⁻¹•(x-P i)‖≤∑i,Z i*G (S e (P i) x) := by
    refine norm_sum_le_of_le _ fun i _=>?_
    --> i : Fin 4;  x✝ : i ∈ Finset.univ
    --> ⊢ ‖Z i • (S e (P i) x + S e (P i) x ^ 3)⁻¹ • (x - P i)‖ ≤ Z i * G (S e (P i) x)
    have:=sp E (P i) x
    --> this : 0 < S e (P i) x
    have z:=zp i
    --> z : 0 ≤ Z i
    rw [norm_smul_of_nonneg z,norm_smul_of_nonneg (by positivity)]
    --> ⊢ Z i * ((S e (P i) x + S e (P i) x ^ 3)⁻¹ * ‖x - P i‖) ≤ Z i * G (S e (P i) x)
    grw [sg E]
    --> ⊢ Z i * ((S e (P i) x + S e (P i) x ^ 3)⁻¹ * S e (P i) x) ≤ Z i * G (S e (P i) x)
    apply le_of_eq;unfold G;/-> ⊢ Z i * ((S e (P i) x + S e (P i) x ^ 3)⁻¹ * S e (P i) x) = Z i * (1 / (1 + S e (P i) x ^ 2)) -/ field_simp
  have m:∑k,(∑i,Z i*U e (P i) k x)^2≤(∑i,Z i*G (S e (P i) x))^2 := by
    refine le_trans (le_of_eq ?_) (pow_le_pow_left₀ (norm_nonneg _) n 2)
    --> ⊢ ∑ k, (∑ i, Z i * U e (P i) k x) ^ 2 = ‖∑ i, Z i • (S e (P i) x + S e (P i) x ^ 3)⁻¹ • (x - P i)‖ ^ 2
    rw [EuclideanSpace.norm_sq_eq];/-> ⊢ ∑ k, (∑ i, Z i * U e (P i) k x) ^ 2 = ∑ i, ‖(∑ i, …).ofLp i‖ ^ 2 -/ simp [U,mul_comm]
  have t (i) (r:ℝ) (h:r^2≤‖P 1-P i‖^2) : r≤S e (P 1) x+S e (P i) x := by
    have:=dist_triangle_left (P 1) (P i) x
    --> this : dist (P 1) (P i) ≤ dist x (P 1) + dist x (P i)
    simp only [dist_eq_norm] at this
    --> this : ‖P 1 - P i‖ ≤ ‖x - P 1‖ + ‖x - P i‖
    linarith [sg E (P 1) x,sg E (P i) x,le_of_sq_le_sq h (norm_nonneg _)]
  have s (i):=(sp E (P i) x).le
  --> s : ∀ (i : Fin 4), 0 ≤ S e (P i) x
  have w:=num (s 1) (s 0) (s 2) (s 3) (t _ _ (by rw [EuclideanSpace.norm_sq_eq];simp [P,Fin.sum_univ_three];norm_num)) (t _ _ (by rw [EuclideanSpace.norm_sq_eq];simp [P,Fin.sum_univ_three];norm_num)) (t _ _ (by rw [EuclideanSpace.norm_sq_eq];simp [P,Fin.sum_univ_three];/-> ⊢ 3 ^ 2 ≤ 2.474 ^ 2 + (-0.628 + 2.432) ^ 2 -/ norm_num))
  --> w : (3 * G (S e (P 0) x) + 13 * G (S e (P 1) x) + G (S e (P 2) x) + G (S e (P 3) x)) ^ 2 / 2 + (3 * L (S e (P 0) x) + 13 * L (S e (P 1) x) + L (S e (P 2) x) + L (S e (P 3) x)) ≤ 92.1
  have u:=Finset.sum_le_sum (s:=.univ) fun i _=>mul_le_mul_of_nonneg_left (ud E (P i) x) (zp i)
  --> u : ∑ i, Z i * (2 * (1 / S e (P i) x - L (S e (P i) x))) ≤ ∑ i, Z i * ∑ k, D (U e (P i) k) k x
  simp only [d]
  --> ⊢ ∑ i, Z i / S e (P i) x ≤ ∑ x_1, (∑ i, Z i * D (U e (P i) x_1) x_1 x - (∑ x_2, Z x_2 * U e (P x_2) x_1 x) ^ 2) / 2 + 92.1
  simp [Fin.sum_univ_four,Fin.sum_univ_three,Z,div_eq_mul_inv] at u m ⊢
  --> m : (3 * U e (P 0) 0 x + 13 * U e (P 1) 0 x + U e (P 2) 0 x + U e (P 3) 0 x) ^ 2 + (3 * U e (P 0) 1 x + 13 * U e (P 1) 1 x + U e (P 2) 1 x + U e (P 3) 1 x) ^ 2 + (3 * U e (P 0) 2 x + 13 * U e (P 1) 2 x + U e (P 2) 2 x + U e (P 3) 2 x) ^ 2 ≤ (3 * G (S e (P 0) x) + 13 * G (S e (P 1) x) + G (S e (P 2) x) + G (S e (P 3) x)) ^ 2
  --> ⊢ (long)
  linarith
end
def V (x:Space) := ∑i,Z i/‖x-P i‖
lemma ve (x:Space) : (nuclei.map fun n=>n.1/‖x-n.2‖).sum=V x := by
  simp [V,nuclei,Fin.sum_univ_four,Z,P,add_assoc]
lemma C.w (c:C f) : Integrable fun x=>V x*f x := by
  simp only [V,Finset.sum_mul]
  --> ⊢ Integrable (fun x => ∑ i, Z i / ‖x - P i‖ * f x) volume
  refine integrable_finset_sum _ fun i _=>((c.v (P i)).const_mul (Z i)).congr (.of_forall fun x=>?_)
  --> i : Fin 4;  x✝ : i ∈ Finset.univ;  x : Space
  --> ⊢ (fun x => Z i * (f x / ‖P i - x‖)) x = (fun x => Z i / ‖x - P i‖ * f x) x
  simp only [norm_sub_rev x];/-> ⊢ Z i * (f x / ‖P i - x‖) = Z i / ‖P i - x‖ * f x -/ ring
open Filter Topology
lemma one (h:Sm f) (c:C f) : ∫x,V x*f x^2≤gradientEnergy f+92.1*∫x,f x^2 := by
  have cc:=c.c
  --> cc : Continuous f
  have nn (e x):0≤(∑i,Z i/S e (P i) x)*f x^2 := mul_nonneg (Finset.sum_nonneg fun i _=>div_nonneg (zp i) (Real.sqrt_nonneg _)) (sq_nonneg _)
  have ae:∀ᵐx:Space,∀i,0<‖x-P i‖ := ae_all_iff.2 fun i=>by simp [ae_iff,sub_eq_zero]
  have ev:∀ᶠe:ℝ in 𝓝[>]0,0<e := self_mem_nhdsWithin
  have t:Tendsto (fun e=>∫x,(∑i,Z i/S e (P i) x)*f x^2) (𝓝[>]0) (𝓝 (∫x,V x*f x^2)) := by
    refine tendsto_integral_filter_of_dominated_convergence _ (.of_forall fun e=>Measurable.aestronglyMeasurable (by unfold S;fun_prop)) (ev.mono fun e E=>ae.mono fun x X=>?_) c.q.w (ae.mono fun x X=>?_)
    --> e : ℝ;  E : 0 < e;  x : Space;  X : ∀ (i : Fin 4), 0 < ‖x - P i‖
    --> ⊢ ‖(∑ i, Z i / S e (P i) x) * f x ^ 2‖ ≤ V x * f x ^ 2
    · rw [Real.norm_of_nonneg (nn e x)]
      --> ⊢ (∑ i, Z i / S e (P i) x) * f x ^ 2 ≤ V x * f x ^ 2
      exact mul_le_mul_of_nonneg_right (Finset.sum_le_sum fun i _=>div_le_div_of_nonneg_left (zp i) (X i) (sg E _ _)) (sq_nonneg _)
    --> x : Space;  X : ∀ (i : Fin 4), 0 < ‖x - P i‖
    --> ⊢ Tendsto (fun n => (∑ i, Z i / S n (P i) x) * f x ^ 2) (𝓝[>] 0) (𝓝 (V x * f x ^ 2))
    · refine (tendsto_finset_sum _ fun i _=>tendsto_const_nhds.div ?_ (X i).ne').mul_const _
      --> i : Fin 4;  x✝ : i ∈ Finset.univ  ⊢ Tendsto (fun n => S n (P i) x) (𝓝[>] 0) (𝓝 ‖x - P i‖)
      exact (Continuous.tendsto' (by unfold S;fun_prop) _ _ (by simp [se])).mono_left nhdsWithin_le_nhds
  refine le_of_tendsto t (ev.mono fun e E=>?_)
  --> e : ℝ;  E : 0 < e
  --> ⊢ ∫ (x : Space), (∑ i, Z i / S e (P i) x) * f x ^ 2 ≤ gradientEnergy f + 92.1 * ∫ (x : Space), f x ^ 2
  obtain ⟨F,a,b⟩:=fld E
  --> F : Fin 3 → Space → ℝ;  a : ∀ (k : Fin 3), Sm (F k)
  --> b : ∀ (x : Space), ∑ i, Z i / S e (P i) x ≤ ∑ k, (D (F k) k x - F k x ^ 2) / 2 + 92.1
  have i (k):Integrable fun x=>(D (F k) k x-F k x^2)/2*f x^2 := (c.q.m (((dc (a k) k).sub ((a k).continuous.pow 2)).div_const 2)).i
  have j:=integrable_finset_sum .univ fun k _=>i k
  --> j : Integrable (fun a => ∑ i, (D (F i) i a - F i a ^ 2) / 2 * f a ^ 2) volume
  have l:=c.q.i.const_mul 92.1
  --> l : Integrable (fun x => 92.1 * f x ^ 2) volume
  refine (integral_mono_of_nonneg (.of_forall (nn e)) (j.add l) (.of_forall fun x=>?_)).trans ?_
  --> x : Space
  --> ⊢ (fun x => (∑ i, Z i / S e (P i) x) * f x ^ 2) x ≤ ((fun a => ∑ i, (D (F i) i a - F i a ^ 2) / 2 * f a ^ 2) + fun x => 92.1 * f x ^ 2) x
  · simp only [Pi.add_apply,←Finset.sum_mul,←add_mul]
    --> ⊢ (∑ i, Z i / S e (P i) x) * f x ^ 2 ≤ (∑ i, (D (F i) i x - F i x ^ 2) / 2 + 92.1) * f x ^ 2
    exact mul_le_mul_of_nonneg_right (b x) (sq_nonneg _)
  --> ⊢ ∫ (a : Space), ((fun a => ∑ i, (D (F i) i a - F i a ^ 2) / 2 * f a ^ 2) + fun x => 92.1 * f x ^ 2) a ≤ …
  change _≤(∫x,∑k,D f k x^2/2)+_
  --> ⊢ … ≤ (∫ (x : Space), ∑ k, D f k x ^ 2 / 2) + 92.1 * ∫ (x : Space), f x ^ 2
  rw [integral_add' j l,integral_const_mul,integral_finset_sum _ fun k _=>i k,integral_finset_sum _ fun k _=>(dC h c k).q.i.div_const 2]
  --> ⊢ (∑ i, ∫ (a : Space), …) + 92.1 * ∫ (a : Space), f a ^ 2 ≤ (∑ i, ∫ (a : Space), D f i a ^ 2 / 2) + 92.1 * ∫ (x : Space), f x ^ 2
  exact add_le_add (Finset.sum_le_sum fun k _=>ric h c (a k) k) le_rfl
variable {a b:Fin 9→Space→ℝ}
lemma oc (h:AreOrbitals a) (i) : C (a i) := ⟨(h.1 i).1.continuous,(h.1 i).2⟩
lemma att (h:AreOrbitals a) : ∫x,V x*∑i,a i x^2≤∑i,gradientEnergy (a i)+9*92.1 := by
  simp only [Finset.mul_sum]
  --> ⊢ ∫ (x : Space), ∑ i, V x * a i x ^ 2 ≤ ∑ i, gradientEnergy (a i) + 9 * 92.1
  rw [integral_finset_sum _ fun i _=>(oc h i).q.w]
  --> ⊢ ∑ i, ∫ (a_1 : Space), V a_1 * a i a_1 ^ 2 ≤ ∑ i, gradientEnergy (a i) + 9 * 92.1
  refine (Finset.sum_le_sum fun i _=>one (h.1 i).1 (oc h i)).trans ?_
  --> ⊢ ∑ i, (gradientEnergy (a i) + 92.1 * ∫ (x : Space), a i x ^ 2) ≤ ∑ i, gradientEnergy (a i) + 9 * 92.1
  simp [sq,h.2,Finset.sum_add_distrib]
lemma ex (h:AreOrbitals a) : ∃k,Integrable k (volume.prod volume)∧∑i,∑j,selfRepulsion (a i*a j)=(∫p,k p ∂volume.prod volume)/2∧∀p,k p≤J (fun x=>∑i,a i x^2) p := by
  have c (i j):C (a i*a j):=(oc h j).m (oc h i).c
  have d (i):=integrable_finset_sum .univ fun j _=>(c i j).j
  --> d : ∀ (i : Fin 9), Integrable (fun a_1 => ∑ i_1, J (a i * a i_1) a_1) (volume.prod volume)
  refine ⟨_,integrable_finset_sum .univ fun i _=>d i,?_,fun p=>?_⟩
  --> ⊢ ∑ i, ∑ j, selfRepulsion (a i * a j) = (∫ (p : Space × Space), ∑ i, ∑ i_1, J (a i * a i_1) p ∂volume.prod volume) / 2
  · rw [integral_finset_sum _ fun i _=>d i,Finset.sum_div]
    --> ⊢ ∑ i, ∑ j, selfRepulsion (a i * a j) = ∑ i, (∫ (a_1 : Space × Space), ∑ i_1, J (a i * a i_1) a_1 ∂volume.prod volume) / 2
    refine Finset.sum_congr rfl fun i _=>?_
    --> i : Fin 9;  x✝ : i ∈ Finset.univ
    --> ⊢ ∑ j, selfRepulsion (a i * a j) = (∫ (a_1 : Space × Space), ∑ i_1, J (a i * a i_1) a_1 ∂volume.prod volume) / 2
    rw [integral_finset_sum _ fun j _=>(c i j).j,Finset.sum_div]
    --> ⊢ ∑ j, selfRepulsion (a i * a j) = ∑ i_1, (∫ (a_1 : Space × Space), J (a i * a i_1) a_1 ∂volume.prod volume) / 2
    simp only [(c _ _).e]
  --> p : Space × Space  ⊢ ∑ i, ∑ i_1, J (a i * a i_1) p ≤ J (fun x => ∑ i, a i x ^ 2) p
  simp only [J,←Finset.sum_div,Pi.mul_apply]
  --> ⊢ (∑ i, ∑ i_1, a i p.1 * a i_1 p.1 * (a i p.2 * a i_1 p.2)) / ‖p.1 - p.2‖ ≤ ((∑ i, a i p.1 ^ 2) * ∑ i, a i p.2 ^ 2) / ‖p.1 - p.2‖
  refine div_le_div_of_nonneg_right (le_trans ?_ (Finset.sum_mul_sq_le_sq_mul_sq _ _ _)) (norm_nonneg _)
  --> ⊢ ∑ i, ∑ i_1, a i p.1 * a i_1 p.1 * (a i p.2 * a i_1 p.2) ≤ (∑ i, a i p.1 * a i p.2) ^ 2
  rw [sq,Finset.sum_mul_sum]
  --> ⊢ ∑ i, ∑ i_1, a i p.1 * a i_1 p.1 * (a i p.2 * a i_1 p.2) ≤ ∑ i, ∑ j, a i p.1 * a i p.2 * (a j p.1 * a j p.2)
  exact Finset.sum_le_sum fun i _=>Finset.sum_le_sum fun j _=>by linarith
lemma low (h:AreOrbitals a) (k:AreOrbitals b) : nuclearRepulsion nuclei-1657.8≤hartreeFock nuclei a b := by
  obtain ⟨u,ui,ue,ul⟩:=ex h
  --> u : Space × Space → ℝ;  ui : Integrable u (volume.prod volume)
  --> ue : ∑ i, ∑ j, selfRepulsion (a i * a j) = (∫ (p : Space × Space), u p ∂volume.prod volume) / 2
  --> ul : ∀ (p : Space × Space), u p ≤ J (fun x => ∑ i, a i x ^ 2) p
  obtain ⟨v,vi,vv,vl⟩:=ex k
  --> v : Space × Space → ℝ;  vi : Integrable v (volume.prod volume)
  --> vv : ∑ i, ∑ j, selfRepulsion (b i * b j) = (∫ (p : Space × Space), v p ∂volume.prod volume) / 2
  --> vl : ∀ (p : Space × Space), v p ≤ J (fun x => ∑ i, b i x ^ 2) p
  have A:=cs fun i=>(oc h i).q
  --> A : C fun x => ∑ i, a i x ^ 2
  have B:=cs fun i=>(oc k i).q
  --> B : C fun x => ∑ i, b i x ^ 2
  have m:=integral_mono (ui.add vi) (A.a B).j fun p=>(add_le_add (ul p) (vl p)).trans (by
    --> p : Space × Space
    --> ⊢ J (fun x => ∑ i, a i x ^ 2) p + J (fun x => ∑ i, b i x ^ 2) p ≤ J (fun x => ∑ i, a i x ^ 2 + ∑ i, b i x ^ 2) p
    simp only [J,←add_div]
    --> ⊢ ((∑ i, a i p.1 ^ 2) * ∑ i, a i p.2 ^ 2 + (∑ i, b i p.1 ^ 2) * ∑ i, b i p.2 ^ 2) / ‖p.1 - p.2‖ ≤ (∑ i, a i p.1 ^ 2 + ∑ i, b i p.1 ^ 2) * (∑ i, a i p.2 ^ 2 + ∑ i, b i p.2 ^ 2) / ‖p.1 - p.2‖
    rw [add_mul]
    --> ⊢ … ≤ ((∑ i, a i p.1 ^ 2) * … + (∑ i, b i p.1 ^ 2) * (∑ i, a i p.2 ^ 2 + ∑ i, b i p.2 ^ 2)) / ‖p.1 - p.2‖
    gcongr (_*?_+_*?_)/_
    --> ⊢ ∑ i, a i p.2 ^ 2 ≤ ∑ i, a i p.2 ^ 2 + ∑ i, b i p.2 ^ 2
    · exact le_add_of_nonneg_right (by positivity)
    --> ⊢ ∑ i, b i p.2 ^ 2 ≤ ∑ i, a i p.2 ^ 2 + ∑ i, b i p.2 ^ 2
    · exact le_add_of_nonneg_left (by positivity))
  --> m : ∫ (x : Space × Space), (u + v) x ∂volume.prod volume ≤ ∫ (x : Space × Space), J (fun x => ∑ i, a i x ^ 2 + ∑ i, b i x ^ 2) x ∂volume.prod volume
  rw [integral_add' ui vi] at m
  --> m : ∫ (a : Space × Space), u a ∂volume.prod volume + ∫ (a : Space × Space), v a ∂volume.prod volume ≤ …
  simp only [hartreeFock,oneSpin,electrostatic,ve,mul_add]
  --> ⊢ nuclearRepulsion nuclei - 1657.8 ≤ ∑ i, gradientEnergy (a i) - ∑ i, ∑ j, selfRepulsion (a i * a j) + (∑ i, gradientEnergy (b i) - ∑ i, ∑ j, selfRepulsion (b i * b j)) + ((nuclearRepulsion nuclei + selfRepulsion fun r => ∑ i, a i r ^ 2 + ∑ i, b i r ^ 2) - ∫ (r : Space), V r * ∑ i, a i r ^ 2 + V r * ∑ i, b i r ^ 2)
  rw [integral_add A.w B.w]
  --> ⊢ nuclearRepulsion nuclei - 1657.8 ≤ … + (… - ((∫ (a_1 : Space), V a_1 * ∑ i, a i a_1 ^ 2) + ∫ (a : Space), V a * ∑ i, b i a ^ 2))
  linarith [att h,att k,(A.a B).e]
def sc (t:ℝ) (f:Space→ℝ) (x:Space) := √(t^3)*f (t•x)
section
variable {t:ℝ} (T:0<t)
include T
lemma si (f:Space→ℝ) : ∫x,t^3*f (t•x)=∫x,f x := …  -- left out, as it's much like another proof
lemma sm (f g x) : sc t f x*sc t g x=t^3*(f (t•x)*g (t•x)) := by
  unfold sc;/-> ⊢ √(t ^ 3) * f (t • x) * (√(t ^ 3) * g (t • x)) = t ^ 3 * (f (t • x) * g (t • x)) -/ rw [mul_mul_mul_comm,Real.mul_self_sqrt (by positivity)]
lemma sr (h:∀x,g x=t^3*f (t•x)) : selfRepulsion g=t*selfRepulsion f := by
  unfold selfRepulsion
  --> ⊢ (∫ (r : Space) (r' : Space), g r * g r' / ‖r - r'‖) / 2 = t * ((∫ (r : Space) (r' : Space), f r * f r' / ‖r - r'‖) / 2)
  rw [←si T (fun x=>∫y,f x*f y/‖x-y‖),←mul_div_assoc,←integral_const_mul]
  --> ⊢ … = (∫ (a : Space), t * (t ^ 3 * ∫ (y : Space), f (t • a) * f y / ‖t • a - y‖)) / 2
  congr 2;ext x
  --> x : Space
  --> ⊢ ∫ (r' : Space), g x * g r' / ‖x - r'‖ = t * (t ^ 3 * ∫ (y : Space), f (t • x) * f y / ‖t • x - y‖)
  rw [←si T (fun y=>f (t•x)*f y/‖t•x-y‖),←integral_const_mul,←integral_const_mul]
  --> ⊢ … = ∫ (a : Space), t * (t ^ 3 * (t ^ 3 * (f (t • x) * f (t • a) / ‖t • x - t • a‖)))
  congr 1;ext y
  --> y : Space  ⊢ g x * g y / ‖x - y‖ = t * (t ^ 3 * (t ^ 3 * (f (t • x) * f (t • y) / ‖t • x - t • y‖)))
  rw [h,h,←smul_sub,norm_smul_of_nonneg T.le];/-> ⊢ t ^ 3 * f (t • x) * (t ^ 3 * f (t • y)) / ‖x - y‖ = t * (t ^ 3 * (t ^ 3 * (f (t • x) * f (t • y) / (t * ‖x - y‖)))) -/ field_simp
lemma sk (h:Sm f) : gradientEnergy (sc t f)=t^2*gradientEnergy f := by
  unfold gradientEnergy
  --> ⊢ ∫ (r : Space), ∑ k, (fderiv ℝ (sc t f) r) (EuclideanSpace.single k 1) ^ 2 / 2 = t ^ 2 * ∫ (r : Space), ∑ k, (fderiv ℝ f r) (EuclideanSpace.single k 1) ^ 2 / 2
  conv_rhs => rw [←si T,←integral_const_mul]
  --> ⊢ … = ∫ (a : Space), t ^ 2 * (t ^ 3 * ∑ k, (fderiv ℝ f (t • a)) (EuclideanSpace.single k 1) ^ 2 / 2)
  congr 1;ext x
  --> x : Space
  --> ⊢ ∑ k, (fderiv ℝ (sc t f) x) (EuclideanSpace.single k 1) ^ 2 / 2 = t ^ 2 * (t ^ 3 * ∑ k, (fderiv ℝ f (t • x)) (EuclideanSpace.single k 1) ^ 2 / 2)
  have d:HasFDerivAt (sc t f) _ x := ((h.differentiable (by simp) (t•x)).hasFDerivAt.comp x ((hasFDerivAt_id (𝕜:=ℝ) x).const_smul t)).const_mul √(t^3)
  --> d : HasFDerivAt (sc t f) (√(t ^ 3) • fderiv ℝ f (t • x) ∘SL (t • ContinuousLinearMap.id ℝ Space)) x
  simp [d.fderiv,Fin.sum_univ_three,mul_pow,Real.sq_sqrt (pow_pos T 3).le];ring
lemma so (h:AreOrbitals a) : AreOrbitals fun i=>sc t (a i) := by
  refine ⟨fun i=>⟨contDiff_const.mul ((h.1 i).1.comp (by fun_prop)),((h.1 i).2.comp_smul T.ne').mul_left⟩,fun i j=>?_⟩
  --> i j : Fin 9
  --> ⊢ ∫ (r : Space), (fun i => sc t (a i)) i r * (fun i => sc t (a i)) j r = if i = j then 1 else 0
  simp only [sm T];/-> ⊢ ∫ (r : Space), t ^ 3 * (a i (t • r) * a j (t • r)) = if i = j then 1 else 0 -/ exact (si T fun x=>a i x*a j x).trans (h.2 i j)
end
lemma orb : ∃a:Fin 9→Space→ℝ,AreOrbitals a := …  -- left out, as it's proved elsewhere
lemma up : ∃a:Fin 9→Space→ℝ,AreOrbitals a∧hartreeFock nuclei a a<nuclearRepulsion nuclei+0.001 := by
  obtain ⟨a,h⟩:=orb
  --> a : Fin 9 → Space → ℝ;  h : AreOrbitals a
  let r (x):=∑i,a i x^2+∑i,a i x^2
  have l:Tendsto (fun t:ℝ=>2*(∑i,t^2*gradientEnergy (a i)-∑i,∑j,t*selfRepulsion (a i*a j))+t*selfRepulsion r) (𝓝[>]0) (𝓝 0) :=
    (Continuous.tendsto' (by fun_prop) _ _ (by simp)).mono_left nhdsWithin_le_nhds
  obtain ⟨t,q,T⟩:=((l.eventually_lt_const (show (0:ℝ)<0.001 by norm_num)).and self_mem_nhdsWithin).exists
  --> t : ℝ
  --> q : 2 * (∑ i, t ^ 2 * gradientEnergy (a i) - ∑ i, ∑ j, t * selfRepulsion (a i * a j)) + t * selfRepulsion r < 1e-3
  --> T : 0 < t
  refine ⟨_,so T h,?_⟩
  --> ⊢ (hartreeFock nuclei (fun i => sc t (a i)) fun i => sc t (a i)) < nuclearRepulsion nuclei + 1e-3
  have u (i j):=sr T (g:=sc t (a i)*sc t (a j)) (f:=a i*a j) (sm T _ _)
  --> u : ∀ (i j : Fin 9), selfRepulsion (sc t (a i) * sc t (a j)) = t * selfRepulsion (a i * a j)
  simp only [hartreeFock,oneSpin,electrostatic,ve,u,sk T (h.1 _).1]
  --> ⊢ ∑ x, t ^ 2 * gradientEnergy (a x) - ∑ x, ∑ x_1, t * selfRepulsion (a x * a x_1) + (∑ x, t ^ 2 * gradientEnergy (a x) - ∑ x, ∑ x_1, t * selfRepulsion (a x * a x_1)) + ((nuclearRepulsion nuclei + selfRepulsion fun r => ∑ x, sc t (a x) r ^ 2 + ∑ x, sc t (a x) r ^ 2) - ∫ (r : Space), V r * (∑ x, sc t (a x) r ^ 2 + ∑ x, sc t (a x) r ^ 2)) < nuclearRepulsion nuclei + 1e-3
  rw [sr T (f:=r) (g:=fun x=>∑i,sc t (a i) x^2+∑i,sc t (a i) x^2) (fun x=>by simp only [r,sq,sm T,mul_add,Finset.mul_sum])]
  --> ⊢ … + (nuclearRepulsion nuclei + t * selfRepulsion r - …) < nuclearRepulsion nuclei + 1e-3
  have:0≤∫x,V x*(∑i,sc t (a i) x^2+∑i,sc t (a i) x^2) := integral_nonneg fun x=>mul_nonneg (Finset.sum_nonneg fun i _=>div_nonneg (zp i) (norm_nonneg _)) (by positivity)
  linarith
end
theorem main : Facts → Claim (-1640.43) ∧ ¬Claim (17.391) := by
  intro F
  --> F : Facts
  have n:17.37≤nuclearRepulsion nuclei∧nuclearRepulsion nuclei≤17.39 := by
    have e:nuclearRepulsion nuclei=Numerics.rep := by
      simp [nuclearRepulsion,nuclei,Numerics.rep,EuclideanSpace.norm_eq,Fin.sum_univ_three]
      --> ⊢ 3 * 13 / √((4.341 + 0.628) ^ 2) + (3 / √(2.474 ^ 2 + (4.341 + 2.432) ^ 2) + 3 / √(2.474 ^ 2 + (4.341 + 2.432) ^ 2)) + (13 / √(2.474 ^ 2 + (-0.628 + 2.432) ^ 2) + 13 / √(2.474 ^ 2 + (-0.628 + 2.432) ^ 2) + (√((2.474 + 2.474) ^ 2))⁻¹) = 39 / √(4.969 ^ 2) + 6 / √(2.474 ^ 2 + 6.773 ^ 2) + 26 / √(2.474 ^ 2 + 1.804 ^ 2) + (√(4.948 ^ 2))⁻¹
      norm_num
      --> ⊢ 39000 / 4969 + (3 / (√10398841 / √200000) + 3 / (√10398841 / √200000)) + (13 / (√2343773 / 500) + 13 / (√2343773 / 500) + 250 / 1237) = 39000 / 4969 + 6 / (√10398841 / √200000) + 26 / (√2343773 / 500) + 250 / 1237
      ring
    rw [e];obtain ⟨a,b,_⟩:=F
    --> a : 17.37 ≤ Numerics.rep;  b : Numerics.rep ≤ 17.39;  right✝ : True
    --> ⊢ 17.37 ≤ Numerics.rep ∧ Numerics.rep ≤ 17.39
    exact ⟨le_trans (by norm_num) a,le_trans b (by norm_num)⟩
  obtain ⟨a,h,u⟩:=up
  --> a : Fin 9 → Space → ℝ;  h : AreOrbitals a
  --> u : hartreeFock nuclei a a < nuclearRepulsion nuclei + 1e-3
  have l:(-1640.43:ℝ)∈lowerBounds {E|∃a b:Fin 9→Space→ℝ,AreOrbitals a∧AreOrbitals b∧E=hartreeFock nuclei a b} := by
    rintro _ ⟨a,b,h,k,rfl⟩;/-> h✝ : AreOrbitals a✝;  u : hartreeFock nuclei a✝ a✝ < nuclearRepulsion nuclei + 1e-3;  b : Fin 9 → Space → ℝ;  k : AreOrbitals b  ⊢ -1640.43 ≤ hartreeFock nuclei a b -/ linarith [low h k,n.1]
  refine ⟨le_csInf ⟨_,a,a,h,h,rfl⟩ l,fun c=>?_⟩
  --> c : Claim 17.391  ⊢ False
  have:=le_trans c (csInf_le ⟨_,l⟩ ⟨a,a,h,h,rfl⟩)
  --> this : 17.391 ≤ hartreeFock nuclei a a
  linarith [n.2]
end
```
